# LiBSi near the united atom: bounds proved in Lean

## Problem

I want rigorous lower and upper bounds on the amount by which the electrons' ground-state energy in LiBSi exceeds that in its united atom, Ti, in hartree. The nuclei are caught in a close collision, and span only about 0.034 bohr. In the united atom they are merged into one of charge 22. Both systems have 22 electrons. The Hamiltonian is the nonrelativistic Coulomb one, with fixed point nuclei, and their repulsion is left out. The Lean file below gives their positions in bohr. Each energy is the infimum over states of every spin.

## Result

The exact value is between 0 and 102.320400000000.

## The claim in Lean 4

```lean
import Mathlib

open MeasureTheory

abbrev Space := EuclideanSpace ℝ (Fin 3)

/-- `N` quantum particles: their masses, their potential energy, and a condition on their wave function. -/
structure Particles (N : ℕ) where
  mass : Fin N → ℝ
  potential : (Fin N → Space) → ℝ
  Allowed : ((Fin N → Space) → ℝ) → Prop

def Particles.IsState {N : ℕ} (S : Particles N) (ψ : (Fin N → Space) → ℝ) : Prop :=
  ContDiff ℝ (⊤ : ℕ∞) ψ ∧ HasCompactSupport ψ ∧ S.Allowed ψ ∧ ∫ x, ψ x ^ 2 = 1

noncomputable def kinetic {N : ℕ} (mass : Fin N → ℝ) (ψ : (Fin N → Space) → ℝ)
    (x : Fin N → Space) : ℝ :=
  ∑ i, ∑ k, fderiv ℝ ψ x (Pi.single i (EuclideanSpace.single k 1)) ^ 2 / (2 * mass i)

noncomputable def Particles.energy {N : ℕ} (S : Particles N) (ψ : (Fin N → Space) → ℝ) : ℝ :=
  ∫ x, (kinetic S.mass ψ x + S.potential x * ψ x ^ 2)

noncomputable def Particles.groundEnergy {N : ℕ} (S : Particles N) : ℝ :=
  sInf (S.energy '' {ψ | S.IsState ψ})

/-- The Pauli principle for electrons, of which the first `up` have spin up and the rest spin down. -/
def Pauli {N : ℕ} (up : ℕ) (ψ : (Fin N → Space) → ℝ) : Prop :=
  ∀ i j : Fin N, i ≠ j → (i.val < up ↔ j.val < up) → ∀ x, ψ (x ∘ Equiv.swap i j) = -ψ x

/-- The Coulomb energy of electrons at `x`, among nuclei given as (charge, position). -/
noncomputable def coulomb {N : ℕ} (nuclei : List (ℝ × Space)) (x : Fin N → Space) : ℝ :=
  ∑ i, ((∑ j ∈ Finset.Iio i, 1 / ‖x i - x j‖) - (nuclei.map fun n => n.1 / ‖x i - n.2‖).sum)

/-- The Coulomb repulsion of the nuclei, with each pair counted once. -/
noncomputable def nuclearRepulsion : List (ℝ × Space) → ℝ
  | [] => 0
  | n :: rest => (rest.map fun m => n.1 * m.1 / ‖n.2 - m.2‖).sum + nuclearRepulsion rest

/-- `N` electrons, `up` of them with spin up, among fixed nuclei. -/
noncomputable def molecule (N up : ℕ) (nuclei : List (ℝ × Space)) : Particles N where
  mass _ := 1
  potential x := coulomb nuclei x + nuclearRepulsion nuclei
  Allowed := Pauli up

/-- The same particles, with a further condition on their wave function. -/
def Particles.restrict {N : ℕ} (S : Particles N) (P : ((Fin N → Space) → ℝ) → Prop) : Particles N :=
  { S with Allowed := fun ψ => S.Allowed ψ ∧ P ψ }

/-- The same particles, with `V` added to their potential energy. -/
def Particles.perturb {N : ℕ} (S : Particles N) (V : (Fin N → Space) → ℝ) : Particles N :=
  { S with potential := fun x => S.potential x + V x }

/-- The energy levels, by the min-max principle. They are counted from 0, with multiplicity. -/
noncomputable def Particles.level {N : ℕ} (S : Particles N) (k : ℕ) : ℝ :=
  sInf {E | ∃ ψ : Fin (k + 1) → (Fin N → Space) → ℝ, ∀ c : Fin (k + 1) → ℝ, ∑ a, c a ^ 2 = 1 →
    S.IsState (∑ a, c a • ψ a) ∧ S.energy (∑ a, c a • ψ a) ≤ E}

noncomputable def mean {N : ℕ} (f ψ : (Fin N → Space) → ℝ) : ℝ :=
  ∫ x, f x * ψ x ^ 2

/-- The value of `A` in the ground state, or its least value if there are several: the lower limit of
`A ψ` as the energy of `ψ` tends to the lowest. -/
noncomputable def Particles.groundValue {N : ℕ} (S : Particles N) (A : ((Fin N → Space) → ℝ) → ℝ) : ℝ :=
  sSup {a | ∃ ε > 0, ∀ ψ, S.IsState ψ → S.energy ψ ≤ S.groundEnergy + ε → a ≤ A ψ}

noncomputable def nuclei : List (ℝ × Space) :=
  [(3, !₂[0, 0, 0.02]), (14, !₂[0, 0, 0.0008]), (5, !₂[0, 0, -0.0142])]

noncomputable def united : List (ℝ × Space) :=
  [(22, !₂[0, 0, 0])]

noncomputable def quantity : ℝ :=
  (molecule 22 11 nuclei).groundEnergy - nuclearRepulsion nuclei
    - (molecule 22 11 united).groundEnergy

def Claim (bound : ℝ) : Prop :=
  bound ≤ quantity
```

No numerical facts are assumed, so `Facts` below is just `True`.

## Proof

Comments that start with `-->` or `/->` are Lean's own output: what is new in the first goal and its hypotheses before the next tactic, apart from very long entries. In them, … is a subterm that hasn't changed since that goal or hypothesis was last shown.

```lean
-- Left out here: 1196 repetitive declarations (Config, unit, unitOf, …, newton_shells).
section
open QM Real

noncomputable def hh (d r:ℝ) := max (1-r/d) 0
lemma hd (d r:ℝ) (n:ℕ) : HasDerivAt (fun r=>hh d r^(n+2)) (-(n+2)/d*hh d r^(n+1)) r := by
  have k (x:ℝ) : HasDerivAt (fun x:ℝ=>max x 0^(n+2)) ((n+2)*max x 0^(n+1)) x := by
    refine hasDerivAt_of_hasDerivAt_of_ne' (x:=0) (g:=fun x:ℝ=>(n+2)*max x 0^(n+1)) (fun y h=>?_) (by fun_prop) (by fun_prop) x
    --> y : ℝ;  h : y ≠ 0  ⊢ HasDerivAt (fun x => max x 0 ^ (n + 2)) ((↑n + 2) * max y 0 ^ (n + 1)) y
    rcases h.lt_or_gt with h|h
    --> h : y < 0
    · refine ((hasDerivAt_const y (0:ℝ)).congr_deriv (by simp [h.le])).congr_of_eventuallyEq ?_
      --> ⊢ (fun x => max x 0 ^ (n + 2)) =ᶠ[nhds y] fun x => 0
      filter_upwards [gt_mem_nhds h] with z h using by simp [h.le]
    --> h : 0 < y
    · refine ((hasDerivAt_pow (n+2) y).congr_deriv (by simp [h.le])).congr_of_eventuallyEq ?_
      --> ⊢ (fun x => max x 0 ^ (n + 2)) =ᶠ[nhds y] fun x => x ^ (n + 2)
      filter_upwards [lt_mem_nhds h] with z h using by simp [h.le]
  exact ((k _).comp r (((hasDerivAt_id' r).div_const d).const_sub 1)).congr_deriv (by unfold hh; /-> ⊢ (↑n + 2) * max (1 - r / d) 0 ^ (n + 1) * -(1 / d) = -(↑n + 2) / d * max (1 - r / d) 0 ^ (n + 1) -/ ring)
noncomputable def pp (r:ℝ):ℝ := 99980/100000+(18523/625000:ℝ)*hh (1/1250) r^(2:ℕ)+(-27408591/100000000:ℝ)*hh (1/1250) r^(3:ℕ)+(889191/3125000:ℝ)*hh (1/1250) r^(4:ℕ)+(-10732731/100000000:ℝ)*hh (1/1250) r^(5:ℕ)+(-90903723/100000000:ℝ)*hh (71/5000) r^(2:ℕ)+(67325099/100000000:ℝ)*hh (71/5000) r^(3:ℕ)+(-14754101/20000000:ℝ)*hh (71/5000) r^(4:ℕ)+(37828709/100000000:ℝ)*hh (71/5000) r^(5:ℕ)+(-69650203/100000000:ℝ)*hh (1/50) r^(2:ℕ)+(4657213/20000000:ℝ)*hh (1/50) r^(3:ℕ)+(9987943/100000000:ℝ)*hh (1/50) r^(4:ℕ)+(2655147/100000000:ℝ)*hh (1/50) r^(5:ℕ)
noncomputable def pq (r:ℝ):ℝ := 0+(18523/625000:ℝ)*(-2/(1/1250)*hh (1/1250) r^(1:ℕ))+(-27408591/100000000:ℝ)*(-3/(1/1250)*hh (1/1250) r^(2:ℕ))+(889191/3125000:ℝ)*(-4/(1/1250)*hh (1/1250) r^(3:ℕ))+(-10732731/100000000:ℝ)*(-5/(1/1250)*hh (1/1250) r^(4:ℕ))+(-90903723/100000000:ℝ)*(-2/(71/5000)*hh (71/5000) r^(1:ℕ))+(67325099/100000000:ℝ)*(-3/(71/5000)*hh (71/5000) r^(2:ℕ))+(-14754101/20000000:ℝ)*(-4/(71/5000)*hh (71/5000) r^(3:ℕ))+(37828709/100000000:ℝ)*(-5/(71/5000)*hh (71/5000) r^(4:ℕ))+(-69650203/100000000:ℝ)*(-2/(1/50)*hh (1/50) r^(1:ℕ))+(4657213/20000000:ℝ)*(-3/(1/50)*hh (1/50) r^(2:ℕ))+(9987943/100000000:ℝ)*(-4/(1/50)*hh (1/50) r^(3:ℕ))+(2655147/100000000:ℝ)*(-5/(1/50)*hh (1/50) r^(4:ℕ))
lemma ppd (r:ℝ) : HasDerivAt pp (pq r) r := (((((((((((((hasDerivAt_const r (99980/100000:ℝ)).fun_add ((hd (1/1250) r 0).const_mul (18523/625000:ℝ))).fun_add ((hd (1/1250) r 1).const_mul (-27408591/100000000:ℝ))).fun_add ((hd (1/1250) r 2).const_mul (889191/3125000:ℝ))).fun_add ((hd (1/1250) r 3).const_mul (-10732731/100000000:ℝ))).fun_add ((hd (71/5000) r 0).const_mul (-90903723/100000000:ℝ))).fun_add ((hd (71/5000) r 1).const_mul (67325099/100000000:ℝ))).fun_add ((hd (71/5000) r 2).const_mul (-14754101/20000000:ℝ))).fun_add ((hd (71/5000) r 3).const_mul (37828709/100000000:ℝ))).fun_add ((hd (1/50) r 0).const_mul (-69650203/100000000:ℝ))).fun_add ((hd (1/50) r 1).const_mul (4657213/20000000:ℝ))).fun_add ((hd (1/50) r 2).const_mul (9987943/100000000:ℝ))).fun_add ((hd (1/50) r 3).const_mul (2655147/100000000:ℝ))).congr_deriv (by unfold pq; push_cast; ring)
noncomputable def ww (d r:ℝ):ℝ := r*hh d r+1/10^12
noncomputable def WW (r:ℝ):ℝ := 3*ww (1/50) r+14*ww (1/1250) r+5*ww (71/5000) r
lemma ric (r:ℝ) (a:0≤r) : 464559/20000*WW r ≤ r*pq r+pp r-pp r^2 := by
  unfold WW ww pp pq
  rcases le_total r (1/1250) with b|a
  · skip
    rw [show hh (1/1250) r = 1-r/(1/1250) from max_eq_left (by linarith)]
    rw [show hh (71/5000) r = 1-r/(71/5000) from max_eq_left (by linarith)]
    rw [show hh (1/50) r = 1-r/(1/50) from max_eq_left (by linarith)]
    rcases le_total r (1/2500) with b|a
    · skip
      rcases le_total r (1/5000) with b|a
      · skip
        have k (u v:ℝ) (_:0≤u) … (the rest is mostly numbers)

@[fun_prop] lemma sh (d:ℝ) : Slow fun x:Space=>hh d ‖x‖ := by unfold hh; /-> ⊢ Slow fun x => max (1 - ‖x‖ / d) 0 -/ fun_prop
lemma wW : Weight fun x:Space=>WW ‖x‖*(‖x‖^2)⁻¹ := by unfold WW ww; /-> ⊢ Weight fun x => (3 * (‖x‖ * hh (1 / 50) ‖x‖ + 1 / 10 ^ 12) + 14 * (‖x‖ * hh (1 / 1250) ‖x‖ + 1 / 10 ^ 12) + 5 * (‖x‖ * hh (71 / 5000) ‖x‖ + 1 / 10 ^ 12)) * (‖x‖ ^ 2)⁻¹ -/ fun_prop
lemma bar (u:Space→ℝ) (hu:Test u) : 464559/20000*∫ x,WW ‖x‖*(‖x‖^2)⁻¹*u x^2 ≤ ∫ x,gradSq u x := by
  have a : Slow fun x:Space=>pp ‖x‖ := by unfold pp; fun_prop
  have b : Slow fun x:Space=>pq ‖x‖ := by unfold pq; fun_prop
  have w : Weight fun x:Space=>(‖x‖^2)⁻¹ := by fun_prop
  have k (r:ℝ) (h:0<r) := (ppd r).fun_div (hasDerivAt_id' r) h.ne'
  --> k : ∀ (r : ℝ), 0 < r → HasDerivAt (fun y => pp y / y) ((pq r * r - pp r * 1) / r ^ 2) r
  have h := barta_radial (g:=fun r=>pp r/r) (g':=fun r=>(pq r*r-pp r*1)/r^2) hu 0 Set.countable_empty (fun r h=>(k r h).continuousAt.continuousWithinAt) (fun r h _=>k r h)
    (by convert w.slow_mul a using 2; simp only [sub_zero]; /-> x✝ : Space  ⊢ pp ‖x✝‖ / ‖x✝‖ / ‖x✝‖ = pp ‖x✝‖ * (‖x✝‖ ^ 2)⁻¹ -/ ring)
    (by simp only [sub_zero]; exact w.slow_mul (by fun_prop)) (Weight.const 1) (wW.const_mul (464559/20000)) (by
      --> ⊢ ∀ (x : Space), ∀ r > 0, ‖x - 0‖ = r → 0 ≤ 1 ∧ (1 = 0 → pp r / r = 0) ∧ 464559 / 20000 * (WW ‖x‖ * (‖x‖ ^ 2)⁻¹) ≤ (pq r * r - pp r * 1) / r ^ 2 + 2 * (pp r / r) / r - (pp r / r) ^ 2 / 1
      intro x r h e
      --> x : Space;  r : ℝ;  h : r > 0;  e : ‖x - 0‖ = r
      rw [sub_zero] at e
      --> e : ‖x‖ = r
      refine ⟨by simp,by simp,?_⟩
      --> ⊢ 464559 / 20000 * (WW ‖x‖ * (‖x‖ ^ 2)⁻¹) ≤ (pq r * r - pp r * 1) / r ^ 2 + 2 * (pp r / r) / r - (pp r / r) ^ 2 / 1
      rw [e,←mul_assoc]
      --> ⊢ 464559 / 20000 * WW r * (r ^ 2)⁻¹ ≤ (pq r * r - pp r * 1) / r ^ 2 + 2 * (pp r / r) / r - (pp r / r) ^ 2 / 1
      refine (mul_le_mul_of_nonneg_right (ric r h.le) (by positivity)).trans (le_of_eq ?_)
      --> ⊢ (r * pq r + pp r - pp r ^ 2) * (r ^ 2)⁻¹ = …
      ring)
  --> h : ∫ (x : Space), 464559 / 20000 * (WW ‖x‖ * (‖x‖ ^ 2)⁻¹) * u x ^ 2 ≤ ∫ (x : Space), 1 * gradSq u x
  simpa only [mul_assoc,integral_const_mul,one_mul] using h
end

-- Module Main
section
open QM Real
set_option maxHeartbeats 600000

lemma inva (f:Space→ℝ) (hf:Continuous f) (C:ℝ) (b:∀x,‖f x‖≤C) (Q:Space≃ₗᵢ[ℝ]Space) : ∫ x,f (Q x) ∂solidAngle=∫ x,f x ∂solidAngle := by
  have i : Integrable fun x:Space=>exp (-1*‖x-0‖) := by fun_prop (disch:=positivity)
  simp only [sub_zero,neg_one_mul] at i
  --> i : Integrable (fun x => rexp (-‖x‖)) volume
  have G : ∫ r in Set.Ioi (0:ℝ),exp (-r)*r^2=2 := by
    have := Real.Gamma_eq_integral (s:=3) (by norm_num)
    --> this : Gamma 3 = ∫ (x : ℝ) in Set.Ioi 0, rexp (-x) * x ^ (3 - 1)
    norm_num at this
    --> this : 2 = ∫ (x : ℝ) in Set.Ioi 0, rexp (-x) * x ^ 2
    exact this.symm
  have k (f:Space→ℝ) (hf:Continuous f) (b:∀x,‖f x‖≤C) : ∫ x:Space,exp (-‖x‖)*f (‖x‖⁻¹•x)=2*∫ x,f x ∂solidAngle := by
    rw [integral_radius_solidAngle (i.mul_bdd (Measurable.aestronglyMeasurable (by fun_prop)) (.of_forall fun x=>b _)),←G,←integral_mul_const]
    --> ⊢ ∫ (r : ℝ) in Set.Ioi 0, r ^ 2 * ∫ (ω : Space), rexp (-‖r • ω‖) * f (‖r • ω‖⁻¹ • r • ω) ∂solidAngle = ∫ (a : ℝ) in Set.Ioi 0, rexp (-a) * a ^ 2 * ∫ (x : Space), f x ∂solidAngle
    refine setIntegral_congr_fun measurableSet_Ioi fun r (h:0<r)=>?_
    --> r : ℝ;  h : 0 < r  ⊢ … = rexp (-r) * r ^ 2 * ∫ (x : Space), f x ∂solidAngle
    rw [solidAngle_congr (g:=fun x=>exp (-r)*f x) (fun x e=>by simp [norm_smul,e,abs_of_pos h,h.ne']),integral_const_mul]
    --> ⊢ r ^ 2 * (rexp (-r) * ∫ (a : Space), f a ∂solidAngle) = rexp (-r) * r ^ 2 * ∫ (x : Space), f x ∂solidAngle
    ring
  have a := k (fun x=>f (Q x)) (by fun_prop) (fun x=>b _)
  --> a : ∫ (x : Space), rexp (-‖x‖) * f (Q (‖x‖⁻¹ • x)) = 2 * ∫ (x : Space), f (Q x) ∂solidAngle
  have c := (similarity₁ Q 0 one_pos (fun x=>exp (-‖x‖)*f (‖x‖⁻¹•x))).1
  --> c : ∫ (y : Space), rexp (-‖1 • Q y + 0‖) * f (‖1 • Q y + 0‖⁻¹ • (1 • Q y + 0)) = (∫ (y : Space), rexp (-‖y‖) * f (‖y‖⁻¹ • y)) / 1 ^ 3
  simp at a c
  --> a : ∫ (x : Space), rexp (-‖x‖) * f (‖x‖⁻¹ • Q x) = 2 * ∫ (x : Space), f (Q x) ∂solidAngle
  --> c : ∫ (y : Space), rexp (-‖y‖) * f (‖y‖⁻¹ • Q y) = ∫ (y : Space), rexp (-‖y‖) * f (‖y‖⁻¹ • y)
  linarith [k f hf b]
lemma rot (a b:Space) (h:‖a‖=‖b‖) : ∃Q:Space≃ₗᵢ[ℝ]Space,Q a=b := ⟨_,Submodule.reflection_sub h⟩
noncomputable def KK (d:ℝ) (x w:Space):ℝ := (√(‖x-d•w‖^2+(1/10^12)^2))⁻¹
@[fun_prop] lemma Kc (d:ℝ) : Continuous fun p:Space×Space=>KK d p.1 p.2 :=
  Continuous.inv₀ (by fun_prop) fun _=>by positivity
lemma Kb (d x w) : ‖KK d x w‖≤(1/10^12)⁻¹ := by
  unfold KK
  --> ⊢ ‖(√(‖x - d • w‖ ^ 2 + (1 / 10 ^ 12) ^ 2))⁻¹‖ ≤ (1 / 10 ^ 12)⁻¹
  rw [norm_of_nonneg (by positivity)]
  --> ⊢ (√(‖x - d • w‖ ^ 2 + (1 / 10 ^ 12) ^ 2))⁻¹ ≤ (1 / 10 ^ 12)⁻¹
  exact inv_anti₀ (by positivity) (le_sqrt_of_sq_le (le_add_of_nonneg_left (by positivity)))
lemma area (c:ℝ) : ∫ _,c ∂solidAngle=4*π*c := by
  rw [integral_solidAngle continuous_const]; simp [-mul_eq_mul_right_iff]; ring
lemma Ka (d:ℝ) (d0:d≠0) (x:Space) (x0:x≠0) : 4*π*(1/‖x‖-ww |d| ‖x‖*(‖x‖^2)⁻¹)≤∫ w,KK d x w ∂solidAngle := by
  obtain ⟨Q,q⟩ := rot (‖x‖•unit 2) x (by simp [norm_smul,unit])
  --> Q : Space ≃ₗᵢ[ℝ] Space;  q : Q (‖x‖ • unit 2) = x
  have r0 := norm_pos_iff.2 x0
  --> r0 : 0 < ‖x‖
  generalize ‖x‖=r at *
  --> r : ℝ;  q : Q (r • unit 2) = x;  r0 : 0 < r
  --> ⊢ 4 * π * (1 / r - ww |d| r * (r ^ 2)⁻¹) ≤ ∫ (w : Space), KK d x w ∂solidAngle
  let A (t:ℝ) := r^2+d^2-2*r*d*cos t+(1/10^12)^2
  have e (t p) : ‖x-d•Q (direction t p)‖^2+(1/10^12)^2=A t := by
    rw [←q,←Q.map_smul,←Q.map_sub,Q.norm_map,EuclideanSpace.real_norm_sq_eq]
    --> ⊢ ∑ i, (r • unit 2 - d • direction t p).ofLp i ^ 2 + (1 / 10 ^ 12) ^ 2 = A t
    simp [A,Fin.sum_univ_three,unit,direction]
    --> ⊢ (d * (sin t * cos p)) ^ 2 + (d * (sin t * sin p)) ^ 2 + (r - d * cos t) ^ 2 = r ^ 2 + d ^ 2 - 2 * r * d * cos t
    linear_combination d^2*sin t^2*sin_sq_add_cos_sq p+d^2*sin_sq_add_cos_sq t
  have p (t) : 0<A t := by rw [←e t 0]; /-> ⊢ 0 < ‖x - d • Q (direction t 0)‖ ^ 2 + (1 / 10 ^ 12) ^ 2 -/ positivity
  have s (t) := sqrt_pos.2 (p t)
  --> s : ∀ (t : ℝ), 0 < √(A t)
  rw [←inva (KK d x) (by fun_prop) _ (Kb d x) Q,integral_solidAngle (by fun_prop)]
  --> ⊢ … ≤ ∫ (θ : ℝ) in 0..π, ∫ (φ : ℝ) in -π..π, sin θ * KK d x (Q (direction θ φ))
  simp only [KK,e,intervalIntegral.integral_const,smul_eq_mul]
  --> ⊢ 4 * π * (1 / r - ww |d| r * (r ^ 2)⁻¹) ≤ ∫ (θ : ℝ) in 0..π, (π - -π) * (sin θ * (√(A θ))⁻¹)
  rw [intervalIntegral.integral_eq_sub_of_hasDerivAt (f':=fun t=>(π- -π)*(sin t*(√(A t))⁻¹)) (f:=fun t=>2*π/(r*d)*√(A t)) (fun t _=>by
    --> t : ℝ;  x✝ : t ∈ Set.uIcc 0 π
    --> ⊢ HasDerivAt (fun t => 2 * π / (r * d) * √(A t)) ((π - -π) * (sin t * (√(A t))⁻¹)) t
    have a : HasDerivAt A _ t := (((hasDerivAt_cos t).const_mul (2*r*d)).const_sub (r^2+d^2)).add_const _
    --> a : HasDerivAt A (-(2 * r * d * -sin t)) t
    refine ((a.sqrt (p t).ne').const_mul _).congr_deriv ?_
    --> ⊢ 2 * π / (r * d) * (-(2 * r * d * -sin t) / (2 * √(A t))) = (π - -π) * (sin t * (√(A t))⁻¹)
    have := s t
    --> this : 0 < √(A t)
    field_simp; ring) (Continuous.intervalIntegrable (continuous_const.mul (continuous_sin.mul (Continuous.inv₀ (by fun_prop) fun t=>(s t).ne'))) _ _)]
  --> ⊢ 4 * π * (1 / r - ww |d| r * (r ^ 2)⁻¹) ≤ 2 * π / (r * d) * √(A π) - 2 * π / (r * d) * √(A 0)
  have a := s π
  --> a : 0 < √(A π)
  have b := s 0
  --> b : 0 < √(A 0)
  have z : 2*π/(r*d)*√(A π)-2*π/(r*d)*√(A 0)=4*π*(2/(√(A π)+√(A 0))) := by
    have : A π-A 0=4*r*d := by simp [A]; /-> ⊢ 2 * r * d + 2 * r * d = 4 * r * d -/ ring
    field_simp
    --> ⊢ (√(A π) - √(A 0)) * (√(A π) + √(A 0)) = r * d * 4
    nlinarith [sq_sqrt (p π).le,sq_sqrt (p 0).le]
  have u : √(A π)≤|r+d|+1/10^12 := sqrt_le_iff.2 ⟨by positivity,by simp only [A,cos_pi]; /-> ⊢ r ^ 2 + d ^ 2 - 2 * r * d * -1 + (1 / 10 ^ 12) ^ 2 ≤ (|r + d| + 1 / 10 ^ 12) ^ 2 -/ nlinarith [sq_abs (r+d),abs_nonneg (r+d)]⟩
  have v : √(A 0)≤|r-d|+1/10^12 := sqrt_le_iff.2 ⟨by positivity,by simp only [A,cos_zero]; /-> ⊢ r ^ 2 + d ^ 2 - 2 * r * d * 1 + (1 / 10 ^ 12) ^ 2 ≤ (|r - d| + 1 / 10 ^ 12) ^ 2 -/ nlinarith [sq_abs (r-d),abs_nonneg (r-d)]⟩
  have m : |r+d|+|r-d|=2*max r |d| := by clear * - r0; grind
  have n : 1/r-ww |d| r*(r^2)⁻¹=1/max r |d| -1/10^12/r^2 := by
    have := abs_pos.2 d0
    --> this : 0 < |d|
    unfold ww hh
    --> ⊢ 1 / r - (r * max (1 - r / |d|) 0 + 1 / 10 ^ 12) * (r ^ 2)⁻¹ = 1 / max r |d| - 1 / 10 ^ 12 / r ^ 2
    rcases le_total r |d| with h|h
    --> h : r ≤ |d|
    · rw [max_eq_right h,max_eq_left (sub_nonneg.2 ((div_le_one this).2 h))]; field_simp; /-> ⊢ r * |d| * 10 ^ 12 - (r * (|d| - r) * 10 ^ 12 + |d|) = r ^ 2 * 10 ^ 12 - |d| -/ ring
    --> h : |d| ≤ r
    · rw [max_eq_left h,max_eq_right (sub_nonpos.2 ((one_le_div this).2 h))]; /-> ⊢ 1 / r - (r * 0 + 1 / 10 ^ 12) * (r ^ 2)⁻¹ = 1 / r - 1 / 10 ^ 12 / r ^ 2 -/ ring
  rw [z,n]
  --> ⊢ 4 * π * (1 / max r |d| - 1 / 10 ^ 12 / r ^ 2) ≤ 4 * π * (2 / (√(A π) + √(A 0)))
  refine mul_le_mul_of_nonneg_left ?_ (by positivity)
  --> ⊢ 1 / max r |d| - 1 / 10 ^ 12 / r ^ 2 ≤ 2 / (√(A π) + √(A 0))
  have l := le_max_left r |d|
  --> l : r ≤ max r |d|
  generalize max r |d| =M at *
  --> M : ℝ;  m : |r + d| + |r - d| = 2 * M;  n : 1 / r - ww |d| r * (r ^ 2)⁻¹ = 1 / M - 1 / 10 ^ 12 / r ^ 2
  --> l : r ≤ M  ⊢ 1 / M - 1 / 10 ^ 12 / r ^ 2 ≤ 2 / (√(A π) + √(A 0))
  have := r0.trans_le l
  --> this : 0 < M
  calc _ ≤ 1/M-1/10^12/(M*(M+1/10^12)) := by gcongr; /-> ⊢ r ^ 2 ≤ M * (M + 1 / 10 ^ 12) -/ nlinarith
    _ = 2/(2*(M+1/10^12)) := by field_simp; /-> ⊢ M * 10 ^ 12 + 1 - 1 = M * 10 ^ 12 -/ ring
    _ ≤ _ := by gcongr 1; /-> ⊢ √(A π) + √(A 0) ≤ 2 * (M + 1 / 10 ^ 12) -/ linarith
lemma Ki {f:Config 22→ℝ} (h:Test f) (d:ℝ) (d0:d≠0) (i:Fin 22) :
    Integrable (fun w=>∫ x,KK d (x i) w*f x^2) solidAngle ∧
    4*π*∫ x,(1/‖x i‖-ww |d| ‖x i‖*(‖x i‖^2)⁻¹)*f x^2 ≤ ∫ w,(∫ x,KK d (x i) w*f x^2) ∂solidAngle := by
  have a : Integrable fun x=>f x^2 := by fun_prop
  have b := (integrable_solidAngle (continuous_const (y:=(1:ℝ)))).mul_prod a
  --> b : Integrable (fun z => 1 * f z.2 ^ 2) (solidAngle.prod volume)
  simp only [one_mul] at b
  --> b : Integrable (fun z => f z.2 ^ 2) (solidAngle.prod volume)
  have c : Integrable (fun p:Space×Config 22=>KK d (p.2 i) p.1*f p.2^2) (solidAngle.prod volume) := b.bdd_mul (Continuous.aestronglyMeasurable (by fun_prop)) (.of_forall fun _=>Kb _ _ _)
  refine ⟨c.integral_prod_left,?_⟩
  --> ⊢ 4 * π * ∫ (x : Config 22), (1 / ‖x i‖ - ww |d| ‖x i‖ * (‖x i‖ ^ 2)⁻¹) * f x ^ 2 ≤ ∫ (w : Space), ∫ (x : Config 22), KK d (x i) w * f x ^ 2 ∂solidAngle
  rw [integral_integral_swap c,←integral_const_mul]
  --> ⊢ ∫ (a : Config 22), 4 * π * ((1 / ‖a i‖ - ww |d| ‖a i‖ * (‖a i‖ ^ 2)⁻¹) * f a ^ 2) ≤ ∫ (y : Config 22), ∫ (x : Space), KK d (y i) x * f y ^ 2 ∂solidAngle
  refine integral_mono_ae (by unfold ww hh; fun_prop) c.integral_prod_right ?_
  --> ⊢ (fun a => …) ≤ᵐ[volume] fun y => …
  filter_upwards [ae_particle (volume.ae_ne 0) i] with x e
  --> x : Config 22;  e : x i ≠ 0
  --> ⊢ 4 * π * ((1 / ‖x i‖ - ww |d| ‖x i‖ * (‖x i‖ ^ 2)⁻¹) * f x ^ 2) ≤ ∫ (x_1 : Space), KK d (x i) x_1 * f x ^ 2 ∂solidAngle
  rw [integral_mul_const,←mul_assoc]
  --> ⊢ 4 * π * … * f x ^ 2 ≤ (∫ (a : Space), KK d (x i) a ∂solidAngle) * f x ^ 2
  exact mul_le_mul_of_nonneg_right (Ka d d0 _ e) (sq_nonneg _)

noncomputable def TT (f:Config 22→ℝ) := ∑ i,∫ x,gradSqOf i f x
noncomputable def VV (f:Config 22→ℝ) (c:Space) := ∑ i,∫ x,1/‖x i-c‖*f x^2
noncomputable def RR (f:Config 22→ℝ) := ∑ i,∑ j∈Finset.Iio i,∫ x,1/‖x i-x j‖*f x^2
noncomputable def EE (l) := (molecule 22 11 l).groundEnergy
@[simp] lemma zzz : (!₂[0,0,0]:Space)=0 := by ext i; fin_cases i <;> simp
section
variable {f:Config 22→ℝ} (h:Test f)
include h
lemma en (l) : (molecule 22 11 l).energy f=TT f/2+RR f-(l.map fun n=>n.1*VV f n.2).sum+nuclearRepulsion l*∫ x,f x^2 := by
  have k : ∑ i,∫ x:Config 22,(l.map fun n=>n.1/‖x i-n.2‖).sum*f x^2=(l.map fun n=>n.1*VV f n.2).sum := by
    induction l with
    --> ⊢ ∑ i, ∫ (x : Config 22), (List.map (fun n => n.1 / ‖x i - n.2‖) []).sum * f x ^ 2 = (List.map (fun n => n.1 * VV f n.2) []).sum
    | nil => simp
    | cons a l ih =>
      --> a : ℝ × Space
      --> ih : ∑ i, ∫ (x : Config 22), (List.map (fun n => n.1 / ‖x i - n.2‖) l).sum * f x ^ 2 = (List.map (fun n => n.1 * VV f n.2) l).sum
      --> ⊢ ∑ i, ∫ (x : Config 22), (List.map (fun n => n.1 / ‖x i - n.2‖) (a :: l)).sum * f x ^ 2 = (List.map (fun n => n.1 * VV f n.2) (a :: l)).sum
      simp (disch:=fun_prop) only [List.map_cons,List.sum_cons,add_mul,integral_add,Finset.sum_add_distrib,ih]
      --> ⊢ (∑ x, ∫ (a_1 : Config 22), a.1 / ‖a_1 x - a.2‖ * f a_1 ^ 2) + (List.map (fun n => n.1 * VV f n.2) l).sum = a.1 * VV f a.2 + (List.map (fun n => n.1 * VV f n.2) l).sum
      simp only [VV,Finset.mul_sum,div_eq_mul_inv,one_mul,mul_assoc,integral_const_mul]
  rw [QM.energy_eq (Weight.molecule _ _) h.trial,←k]
  --> ⊢ ∑ i, (∫ (x : Config 22), gradSqOf i f x) / (2 * (molecule 22 11 l).mass i) + ∫ (x : Fin 22 → Space), (molecule 22 11 l).potential x * f x ^ 2 = (TT f / 2 + RR f - ∑ i, ∫ (x : Config 22), (List.map (fun n => n.1 / ‖x i - n.2‖) l).sum * f x ^ 2) + …
  simp (disch:=fun_prop) only [molecule,coulomb,TT,RR,add_mul,sub_mul,Finset.sum_mul,integral_add,integral_sub,integral_finsetSum,Finset.sum_sub_distrib,integral_const_mul,mul_one,Finset.sum_div]
  --> ⊢ ∑ x, (∫ (x_1 : Config 22), gradSqOf x f x_1) / 2 + (((∑ x, ∑ i < x, ∫ (a : Fin 22 → Space), 1 / ‖a x - a i‖ * f a ^ 2) - ∑ i, ∫ (a : Fin 22 → Space), (List.map (fun n => n.1 / ‖a i - n.2‖) l).sum * f a ^ 2) + nuclearRepulsion l * ∫ (a : Fin 22 → Space), f a ^ 2) = ((∑ i, (∫ (x : Config 22), gradSqOf i f x) / 2 + ∑ i, ∑ j < i, ∫ (x : Config 22), 1 / ‖x i - x j‖ * f x ^ 2) - …) + …
  ring
lemma va (p:Pauli 11 f) (l) : EE l*∫ x,f x^2≤(molecule 22 11 l).energy f := (regular_molecule _ _ l).le_groundEnergy_iff.1 le_rfl f h p
lemma eu (c) : (molecule 22 11 [(22,c)]).energy f=TT f/2+RR f-22*VV f c := by simp [en h,nuclearRepulsion]
lemma lo (p:Pauli 11 f) : (EE united+nuclearRepulsion nuclei)*∫ x,f x^2≤(molecule 22 11 nuclei).energy f := by
  have k (c) : EE united*∫ x,f x^2≤TT f/2+RR f-22*VV f c := by
    rw [←eu h,EE,←groundEnergy_rigid (.refl ℝ _) c]
    --> ⊢ (molecule 22 11 (List.map (fun n => (n.1, (LinearIsometryEquiv.refl ℝ Space) n.2 + c)) united)).groundEnergy * ∫ (x : Config 22), f x ^ 2 ≤ (molecule 22 11 [(22, c)]).energy f
    simpa [united,EE] using va h p [(22,c)]
  rw [en h]
  --> ⊢ … ≤ TT f / 2 + RR f - (List.map (fun n => n.1 * VV f n.2) nuclei).sum + nuclearRepulsion nuclei * ∫ (x : Config 22), f x ^ 2
  generalize nuclearRepulsion nuclei=n
  --> n : ℝ  ⊢ (EE united + n) * ∫ (x : Config 22), f x ^ 2 ≤ … + n * ∫ (x : Config 22), f x ^ 2
  simp only [nuclei,List.map,List.sum_cons,List.sum_nil]
  --> ⊢ … ≤ TT f / 2 + RR f - (3 * VV f !₂[0, 0, 2e-2] + (14 * VV f !₂[0, 0, 8e-4] + (5 * VV f !₂[0, 0, -142e-4] + 0))) + n * ∫ (x : Config 22), f x ^ 2
  linarith [k !₂[0,0,0.02],k !₂[0,0,0.0008],k !₂[0,0,-0.0142]]
lemma ori (p:Pauli 11 f) (w:Space) (e:‖w‖=1) : (EE nuclei-nuclearRepulsion nuclei)*∫ x,f x^2≤TT f/2+RR f-(3*VV f ((1/50:ℝ)•w)+14*VV f ((1/1250:ℝ)•w)+5*VV f ((-(71/5000):ℝ)•w)) := by
  obtain ⟨Q,q⟩ := rot (unit 2) w (by simp [unit,e])
  --> Q : Space ≃ₗᵢ[ℝ] Space;  q : Q (unit 2) = w
  have z (d:ℝ) : Q !₂[0,0,d]=d•w := by
    rw [←q,←Q.map_smul]; congr 1; ext i; /-> i : Fin 3  ⊢ !₂[0, 0, d].ofLp i = (d • unit 2).ofLp i -/ fin_cases i <;> simp [unit]
  have n : nuclearRepulsion (nuclei.map fun n=>(n.1,Q n.2+0))=nuclearRepulsion nuclei := by
    simp only [nuclei,List.map,nuclearRepulsion,add_zero,←Q.map_sub,Q.norm_map]
  have a := va h p (nuclei.map fun n=>(n.1,Q n.2+0))
  --> a : EE (List.map (fun n => (n.1, Q n.2 + 0)) nuclei) * ∫ (x : Config 22), f x ^ 2 ≤ (molecule 22 11 (List.map (fun n => (n.1, Q n.2 + 0)) nuclei)).energy f
  rw [EE,groundEnergy_rigid,en h,n,←EE] at a
  --> a : EE nuclei * ∫ (x : Config 22), f x ^ 2 ≤ TT f / 2 + RR f - (List.map (fun n => n.1 * VV f n.2) …).sum + nuclearRepulsion nuclei * ∫ (x : Config 22), f x ^ 2
  generalize nuclearRepulsion nuclei=n,EE nuclei=E at *
  --> n✝ E : ℝ;  n : nuclearRepulsion (List.map (fun n => (n.1, Q n.2 + 0)) nuclei) = n✝
  --> a : E * ∫ (x : Config 22), f x ^ 2 ≤ … + n✝ * ∫ (x : Config 22), f x ^ 2
  --> ⊢ (E - n✝) * ∫ (x : Config 22), f x ^ 2 ≤ …
  simp only [nuclei,List.map,z] at a
  --> a : E * ∫ (x : Config 22), f x ^ 2 ≤ TT f / 2 + RR f - [3 * VV f (2e-2 • w + 0), 14 * VV f (8e-4 • w + 0), 5 * VV f (-142e-4 • w + 0)].sum + n✝ * ∫ (x : Config 22), f x ^ 2
  norm_num at a ⊢
  --> a : E * ∫ (x : Config 22), f x ^ 2 ≤ TT f / 2 + RR f - (3 * VV f ((1 / 50) • w) + (14 * VV f ((1 / 1250) • w) + 5 * VV f (-((71 / 5000) • w)))) + n✝ * ∫ (x : Config 22), f x ^ 2
  --> ⊢ … ≤ TT f / 2 + RR f - (… + 5 * VV f (-((71 / 5000) • w)))
  linarith
lemma up1 (p:Pauli 11 f) : (EE nuclei-nuclearRepulsion nuclei)*∫ x,f x^2≤TT f/2/(464559/504559)+RR f-22*VV f 0 := by
  let J (d w) := ∑ i,∫ x,KK d (x i) w*f x^2
  let L (d:ℝ) := ∑ i,∫ x,ww d ‖x i‖*(‖x i‖^2)⁻¹*f x^2
  have j (d w) : J d w≤VV f (d•w) := by
    refine Finset.sum_le_sum fun i _=>integral_mono_of_nonneg (.of_forall fun x=>by unfold KK; positivity) (by fun_prop) ?_
    --> i : Fin 22;  x✝ : i ∈ Finset.univ
    --> ⊢ (fun x => KK d (x i) w * f x ^ 2) ≤ᵐ[volume] fun x => 1 / ‖x i - d • w‖ * f x ^ 2
    filter_upwards [ae_particle (volume.ae_ne (d•w)) i] with x e
    --> x : Config 22;  e : x i ≠ d • w  ⊢ KK d (x i) w * f x ^ 2 ≤ 1 / ‖x i - d • w‖ * f x ^ 2
    rw [one_div]
    --> ⊢ KK d (x i) w * f x ^ 2 ≤ ‖x i - d • w‖⁻¹ * f x ^ 2
    exact mul_le_mul_of_nonneg_right (inv_anti₀ (norm_sub_pos_iff.2 e) (le_sqrt_of_sq_le (le_add_of_nonneg_right (by positivity)))) (sq_nonneg _)
  have k (d:ℝ) (e:d≠0) : Integrable (J d) solidAngle ∧ 4*π*(VV f 0-L |d|)≤∫ w,J d w ∂solidAngle := by
    refine ⟨integrable_finsetSum _ fun i _=>(Ki h d e i).1,?_⟩
    --> ⊢ 4 * π * (VV f 0 - L |d|) ≤ ∫ (w : Space), J d w ∂solidAngle
    simp only [J,L,VV,sub_zero]
    --> ⊢ 4 * π * ((∑ x, ∫ (x_1 : Config 22), 1 / ‖x_1 x‖ * f x_1 ^ 2) - ∑ i, ∫ (x : Config 22), ww |d| ‖x i‖ * (‖x i‖ ^ 2)⁻¹ * f x ^ 2) ≤ ∫ (w : Space), ∑ i, ∫ (x : Config 22), KK d (x i) w * f x ^ 2 ∂solidAngle
    rw [integral_finsetSum _ fun i _=>(Ki h d e i).1,←Finset.sum_sub_distrib,Finset.mul_sum]
    --> ⊢ ∑ i, 4 * π * ((∫ (x : Config 22), 1 / ‖x i‖ * f x ^ 2) - …) ≤ ∑ i, ∫ (a : Space), ∫ (x : Config 22), KK d (x i) a * f x ^ 2 ∂solidAngle
    refine Finset.sum_le_sum fun i _=>?_
    --> i : Fin 22;  x✝ : i ∈ Finset.univ
    --> ⊢ 4 * π * ((∫ (x : Config 22), 1 / ‖x i‖ * f x ^ 2) - ∫ (x : Config 22), ww |d| ‖x i‖ * (‖x i‖ ^ 2)⁻¹ * f x ^ 2) ≤ ∫ (a : Space), ∫ (x : Config 22), KK d (x i) a * f x ^ 2 ∂solidAngle
    rw [←integral_sub (by fun_prop) (by unfold ww hh; /-> ⊢ Integrable (fun x => (‖x i‖ * max (1 - ‖x i‖ / |d|) 0 + 1 / 10 ^ 12) * (‖x i‖ ^ 2)⁻¹ * f x ^ 2) volume -/ fun_prop)]
    --> ⊢ 4 * π * ∫ (a : Config 22), 1 / ‖a i‖ * f a ^ 2 - ww |d| ‖a i‖ * (‖a i‖ ^ 2)⁻¹ * f a ^ 2 ≤ …
    simpa only [sub_mul] using (Ki h d e i).2
  have l : 464559/20000*(3*L (1/50)+14*L (1/1250)+5*L (71/5000))≤TT f := by
    simp only [L,Finset.mul_sum,←Finset.sum_add_distrib]
    --> ⊢ ∑ i, 464559 / 20000 * (((3 * ∫ (x : Config 22), ww (1 / 50) ‖x i‖ * (‖x i‖ ^ 2)⁻¹ * f x ^ 2) + 14 * ∫ (x : Config 22), ww (1 / 1250) ‖x i‖ * (‖x i‖ ^ 2)⁻¹ * f x ^ 2) + 5 * ∫ (x : Config 22), ww (71 / 5000) ‖x i‖ * (‖x i‖ ^ 2)⁻¹ * f x ^ 2) ≤ TT f
    refine Finset.sum_le_sum fun i _=>?_
    --> i : Fin 22;  x✝ : i ∈ Finset.univ  ⊢ … ≤ ∫ (x : Config 22), gradSqOf i f x
    have a := lift₁ (t:=(∅:Finset ℕ)) (M:=0) (f:=0) (e:=0) h i (wW.const_mul (-(464559/20000)/2)) (by simp) (fun u hu=>by
      --> u : Space → ℝ;  hu : Test u
      --> ⊢ 0 * ∫ (y : Space), u y ^ 2 ≤ form₁ (fun x => -(464559 / 20000) / 2 * (WW ‖x‖ * (‖x‖ ^ 2)⁻¹)) u u + ∑ a ∈ ∅, ∑ b ∈ ∅, 0 a b * ((∫ (y : Space), 0 a y * u y) * ∫ (y : Space), 0 b y * u y)
      rw [form₁_self (wW.const_mul _) hu.trial]
      --> ⊢ 0 * ∫ (y : Space), u y ^ 2 ≤ ((∫ (x : Space), gradSq u x) / 2 + ∫ (x : Space), … * u x ^ 2) + …
      have := bar u hu
      --> this : 464559 / 20000 * ∫ (x : Space), WW ‖x‖ * (‖x‖ ^ 2)⁻¹ * u x ^ 2 ≤ ∫ (x : Space), gradSq u x
      simp only [mul_assoc,integral_const_mul,Finset.sum_empty] at this ⊢
      --> this : 464559 / 20000 * ∫ (x : Space), WW ‖x‖ * ((‖x‖ ^ 2)⁻¹ * u x ^ 2) ≤ ∫ (x : Space), gradSq u x
      --> ⊢ 0 * ∫ (y : Space), u y ^ 2 ≤ ((∫ (x : Space), gradSq u x) / 2 + -(464559 / 20000) / 2 * ∫ (a : Space), WW ‖a‖ * ((‖a‖ ^ 2)⁻¹ * u a ^ 2)) + 0
      linarith)
    --> a : 0 * ∫ (x : Config 22), f x ^ 2 ≤ ((∫ (x : Config 22), gradSqOf i f x) / 2 + ∫ (x : Config 22), -(464559 / 20000) / 2 * (WW ‖x i‖ * (‖x i‖ ^ 2)⁻¹) * f x ^ 2) + ∑ a ∈ ∅, ∑ b ∈ ∅, 0 a b * rdm₁ f i (0 a) (0 b)
    simp only [mul_assoc,integral_const_mul,Finset.sum_empty] at a ⊢
    --> a : 0 * ∫ (x : Config 22), f x ^ 2 ≤ (… + -(464559 / 20000) / 2 * ∫ (a : Config 22), WW ‖a i‖ * ((‖a i‖ ^ 2)⁻¹ * f a ^ 2)) + 0
    --> ⊢ 464559 / 20000 * (((3 * ∫ (x : Config 22), ww (1 / 50) ‖x i‖ * ((‖x i‖ ^ 2)⁻¹ * f x ^ 2)) + 14 * ∫ (x : Config 22), ww (1 / 1250) ‖x i‖ * ((‖x i‖ ^ 2)⁻¹ * f x ^ 2)) + 5 * ∫ (x : Config 22), ww (71 / 5000) ‖x i‖ * ((‖x i‖ ^ 2)⁻¹ * f x ^ 2)) ≤ ∫ (x : Config 22), gradSqOf i f x
    simp (disch:=(unfold ww hh; fun_prop)) only [WW,add_mul,integral_add,mul_assoc,integral_const_mul] at a
    --> a : 0 * ∫ (x : Config 22), f x ^ 2 ≤ … + -(464559 / 20000) / 2 * (((3 * ∫ (a : Config 22), ww (1 / 50) ‖a i‖ * ((‖a i‖ ^ 2)⁻¹ * f a ^ 2)) + 14 * ∫ (a : Config 22), ww (1 / 1250) ‖a i‖ * ((‖a i‖ ^ 2)⁻¹ * f a ^ 2)) + 5 * ∫ (a : Config 22), ww (71 / 5000) ‖a i‖ * ((‖a i‖ ^ 2)⁻¹ * f a ^ 2)) + 0
    linarith
  clear_value J L
  obtain ⟨a,a'⟩ := k (1/50) (by norm_num)
  --> a : Integrable (J (1 / 50)) solidAngle
  --> a' : 4 * π * (VV f 0 - L |1 / 50|) ≤ ∫ (w : Space), J (1 / 50) w ∂solidAngle
  obtain ⟨b,b'⟩ := k (1/1250) (by norm_num)
  --> b : Integrable (J (1 / 1250)) solidAngle
  --> b' : 4 * π * (VV f 0 - L |1 / 1250|) ≤ ∫ (w : Space), J (1 / 1250) w ∂solidAngle
  obtain ⟨c,c'⟩ := k (-(71/5000)) (by norm_num)
  --> c : Integrable (J (-(71 / 5000))) solidAngle
  --> c' : 4 * π * (VV f 0 - L |(-(71 / 5000))|) ≤ ∫ (w : Space), J (-(71 / 5000)) w ∂solidAngle
  rw [abs_neg] at c'
  --> c' : 4 * π * (VV f 0 - L |71 / 5000|) ≤ ∫ (w : Space), J (-(71 / 5000)) w ∂solidAngle
  rw [abs_of_pos (by norm_num)] at a' b' c'
  --> a' : 4 * π * (VV f 0 - L (1 / 50)) ≤ ∫ (w : Space), J (1 / 50) w ∂solidAngle
  --> b' : 4 * π * (VV f 0 - L (1 / 1250)) ≤ ∫ (w : Space), J (1 / 1250) w ∂solidAngle
  --> c' : 4 * π * (VV f 0 - L (71 / 5000)) ≤ ∫ (w : Space), J (-(71 / 5000)) w ∂solidAngle
  obtain ⟨C,e⟩ : ∃C,C=TT f/2+RR f-(EE nuclei-nuclearRepulsion nuclei)*∫ x,f x^2 := ⟨_,rfl⟩
  have ic := integrable_solidAngle (continuous_const (y:=C))
  --> ic : Integrable (fun x => C) solidAngle
  let F (w) := C-3*J (1/50) w-14*J (1/1250) w-5*J (-(71/5000)) w
  have z : 0≤∫ w,F w ∂solidAngle := by
    rw [solidAngle_congr (g:=fun w=>|F w|) fun w n=>(abs_of_nonneg (by dsimp only [F]; linarith [ori h p w n,j (1/50) w,j (1/1250) w,j (-(71/5000)) w])).symm]
    --> ⊢ 0 ≤ ∫ (ω : Space), |F ω| ∂solidAngle
    positivity
  simp (disch:=fun_prop) only [F,integral_sub,integral_const_mul,area] at z
  --> z : 0 ≤ 4 * π * C - 3 * ∫ (a : Space), J (1 / 50) a ∂solidAngle - 14 * ∫ (a : Space), J (1 / 1250) a ∂solidAngle - 5 * ∫ (a : Space), J (-(71 / 5000)) a ∂solidAngle
  apply le_of_mul_le_mul_left _ pi_pos
  --> ⊢ π * (… * ∫ (x : Config 22), f x ^ 2) ≤ π * (TT f / 2 / (464559 / 504559) + RR f - 22 * VV f 0)
  subst e
  --> ic : Integrable (fun x => TT f / 2 + RR f - (EE nuclei - nuclearRepulsion nuclei) * ∫ (x : Config 22), f x ^ 2) solidAngle
  --> z : 0 ≤ 4 * π * (TT f / 2 + RR f - (EE nuclei - nuclearRepulsion nuclei) * ∫ (x : Config 22), f x ^ 2) - … - … - …
  linarith [mul_le_mul_of_nonneg_left l pi_pos.le]
lemma up2 (p:Pauli 11 f) : (EE nuclei-nuclearRepulsion nuclei)/(464559/504559)*∫ x,f x^2≤(molecule 22 11 united).energy f := by
  obtain ⟨t,e⟩ : ∃t:ℝ,t=464559/504559 := ⟨_,rfl⟩
  have t0 : 0<t := by linarith
  have s := similarity (N:=22) (.refl ℝ _) 0 t0
  simp only [LinearIsometryEquiv.coe_refl,id,add_zero] at s
  --> s : ∀ (ψ : Config 22 → ℝ), (∫ (x : Config 22), ψ fun i => t • x i) = (∫ (x : Config 22), ψ x) / t ^ (22 * 3) ∧ (Test ψ → Test fun x => ψ fun i => t • x i) ∧ ∀ (j : Fin 22) (x : Config 22), gradSqOf j (fun x => ψ fun i => t • x i) x = t ^ 2 * gradSqOf j ψ fun i => t • x i
  have D0 := pow_pos t0 (22*3)
  --> D0 : 0 < t ^ (22 * 3)
  generalize t^(22*3)=D at *
  --> D : ℝ;  s : ∀ (ψ : Config 22 → ℝ), … = (∫ (x : Config 22), ψ x) / D ∧ …;  D0 : 0 < D
  have a := up1 ((s f).2.1 h) (fun i j a b x=>p i j a b (fun i=>t•x i))
  --> a : (EE nuclei - nuclearRepulsion nuclei) * ∫ (x : Config 22), (f fun i => t • x i) ^ 2 ≤ ((TT fun x => f fun i => t • x i) / 2 / (464559 / 504559) + RR fun x => f fun i => t • x i) - 22 * VV (fun x => f fun i => t • x i) 0
  have k (v:Config 22→Space) (b:∀x:Config 22,v (fun i=>t•x i)=t•v x) : ∫ x,1/‖v x‖*f (fun i=>t•x i)^2=t/D*∫ x,1/‖v x‖*f x^2 := by
    rw [div_mul_eq_mul_div,mul_div_assoc,←(s _).1,←integral_const_mul]
    --> ⊢ … = ∫ (a : Config 22), t * (1 / ‖v fun i => t • a i‖ * (f fun i => t • a i) ^ 2)
    congr 1; funext x
    --> x : Config 22
    --> ⊢ 1 / ‖v x‖ * (f fun i => t • x i) ^ 2 = t * (1 / ‖v fun i => t • x i‖ * (f fun i => t • x i) ^ 2)
    rw [b,norm_smul,norm_of_nonneg t0.le]; /-> ⊢ 1 / ‖v x‖ * (f fun i => t • x i) ^ 2 = t * (1 / (t * ‖v x‖) * (f fun i => t • x i) ^ 2) -/ field_simp
  have k1 (i j) := k (fun x=>x i-x j) (by simp [smul_sub])
  --> k1 : ∀ (i j : Fin 22), ∫ (x : Config 22), 1 / ‖x i - x j‖ * (f fun i => t • x i) ^ 2 = t / D * ∫ (x : Config 22), 1 / ‖x i - x j‖ * f x ^ 2
  have k2 (i) := k (fun x=>x i-0) (by simp)
  --> k2 : ∀ (i : Fin 22), ∫ (x : Config 22), 1 / ‖x i - 0‖ * (f fun i => t • x i) ^ 2 = t / D * ∫ (x : Config 22), 1 / ‖x i - 0‖ * f x ^ 2
  rw [united,eu h,zzz]
  --> ⊢ … ≤ TT f / 2 + RR f - 22 * VV f 0
  rw [←e] at a ⊢
  --> a : … ≤ (… / t + RR fun x => f fun i => t • x i) - …
  --> ⊢ (EE nuclei - nuclearRepulsion nuclei) / t * ∫ (x : Config 22), f x ^ 2 ≤ TT f / 2 + RR f - 22 * VV f 0
  simp only [TT,RR,VV,k1,k2,(s f).2.2,integral_const_mul,(s (gradSqOf _ f)).1,(s fun x=>f x^2).1,←Finset.mul_sum,←Finset.sum_div] at a
  --> a : … * ((∫ (x : Config 22), f x ^ 2) / D) ≤ (t ^ 2 * ((∑ i, ∫ (x : Config 22), gradSqOf i f x) / D) / 2 / t + t / D * ∑ i, ∑ i_1 < i, ∫ (x : Config 22), 1 / ‖x i - x i_1‖ * f x ^ 2) - 22 * (t / D * ∑ i, ∫ (x : Config 22), 1 / ‖x i - 0‖ * f x ^ 2)
  rw [←TT,←RR,←VV] at a
  --> a : … ≤ t ^ 2 * (TT f / D) / 2 / t + t / D * RR f - 22 * (t / D * VV f 0)
  field_simp at a ⊢
  --> a : (… * ∫ (x : Config 22), f x ^ 2) * 2 ≤ t * (TT f + 2 * RR f - 2 * 22 * VV f 0)
  --> ⊢ (… * ∫ (x : Config 22), f x ^ 2) * 2 ≤ t * (TT f + 2 * RR f - 2 * 22 * VV f 0)
  linarith
lemma bare (p:Pauli 11 f) : -3872/3*∫ x,f x^2≤(molecule 22 11 united).energy f := by
  have z : (0:ℝ)<22 := by norm_num
  have k (s) := filling_squares (t:=hydrogenShells 2) (w:=fun q=>bohrLevel 22 2-bohrLevel 22 (q.2.2+q.1)) (f:=hydrogenState 22) (e:=bohrLevel 22 2) (v:=fun x=> -22*(1/‖x‖)) s (by norm_num) p h (by fun_prop) (fun q a=>(trial_hydrogenState z a).rapid) (fun q a=>by
    --> s : ℕ;  q : ℕ × ℤ × ℕ;  a : q ∈ hydrogenShells 2  ⊢ 0 ≤ bohrLevel 22 2 - bohrLevel 22 (q.2.2 + q.1)
    have := (Finset.mem_filter.1 a).2.2
    --> this : q.2.2 + q.1 < 2
    generalize q.2.2+q.1=n at *
    --> n : ℕ;  this : n < 2  ⊢ 0 ≤ bohrLevel 22 2 - bohrLevel 22 n
    interval_cases n <;> norm_num [bohrLevel]) (fun u hu=>by
    --> s : ℕ;  u : Space → ℝ;  hu : Test u
    --> ⊢ bohrLevel 22 2 * ∫ (y : Space), u y ^ 2 ≤ form₁ (fun x => -22 * (1 / ‖x‖)) u u + ∑ a ∈ hydrogenShells 2, (bohrLevel 22 2 - bohrLevel 22 (a.2.2 + a.1)) * (∫ (y : Space), hydrogenState 22 a y * u y) ^ 2
    simpa only [sub_zero,mul_one_div,sub_le_iff_le_add] using hydrogen_shells z 0 2 hu)
  --> k : ∀ (s : ℕ), (↑(spinCount 22 11 s) * bohrLevel 22 2 - ∑ a ∈ hydrogenShells 2, (bohrLevel 22 2 - bohrLevel 22 (a.2.2 + a.1)) * ∫ (y : Space), hydrogenState 22 a y ^ 2) * ∫ (x : Config 22), f x ^ 2 ≤ ∑ i with spin 11 i = s, ((∫ (x : Config 22), gradSqOf i f x) / 2 + ∫ (x : Config 22), -22 * (1 / ‖x i‖) * f x ^ 2)
  have e : ∑ q∈hydrogenShells 2,(bohrLevel 22 2-bohrLevel 22 (q.2.2+q.1))*∫ y,hydrogenState 22 q y^2=3146/9 := by
    simp only [sq]
    --> ⊢ ∑ x ∈ hydrogenShells 2, (bohrLevel 22 2 - bohrLevel 22 (x.2.2 + x.1)) * ∫ (y : Space), hydrogenState 22 x y * hydrogenState 22 x y = 3146 / 9
    rw [Finset.sum_congr rfl fun q a=>by rw [hydrogenState_orthonormal z a a,if_pos rfl],sum_hydrogenShells]
    --> ⊢ ∑ l ∈ Finset.range 2, ∑ k ∈ Finset.range (2 * l + 1), ∑ j ∈ Finset.range (2 - l), (bohrLevel 22 2 - bohrLevel 22 ((l, ↑k - ↑l, j).2.2 + (l, ↑k - ↑l, j).1)) * 1 = 3146 / 9
    norm_num [Finset.sum_range_succ,bohrLevel]
  have a := add_spins (k 0) (k 1)
  rw [e] at a
  --> a : ((↑(spinCount 22 11 0) * bohrLevel 22 2 - 3146 / 9) * ∫ (x : Config 22), f x ^ 2) + (↑(spinCount 22 11 1) * bohrLevel 22 2 - 3146 / 9) * ∫ (x : Config 22), f x ^ 2 ≤ ∑ i, ((∫ (x : Config 22), gradSqOf i f x) / 2 + ∫ (x : Config 22), -22 * (1 / ‖x i‖) * f x ^ 2)
  simp only [mul_assoc,integral_const_mul,Finset.sum_add_distrib,←Finset.mul_sum,←Finset.sum_div] at a
  --> a : … ≤ (∑ i, ∫ (x : Config 22), gradSqOf i f x) / 2 + -22 * ∑ i, ∫ (a : Config 22), 1 / ‖a i‖ * f a ^ 2
  have r : 0≤RR f := by unfold RR; /-> ⊢ 0 ≤ ∑ i, ∑ j < i, ∫ (x : Config 22), 1 / ‖x i - x j‖ * f x ^ 2 -/ positivity
  rw [united,eu h,zzz]
  --> ⊢ -3872 / 3 * ∫ (x : Config 22), f x ^ 2 ≤ TT f / 2 + RR f - 22 * VV f 0
  norm_num [spinCount,bohrLevel,TT,VV] at a ⊢
  --> a : -(1936 / 3 * ∫ (x : Config 22), f x ^ 2) + -(1936 / 3 * ∫ (x : Config 22), f x ^ 2) + 22 * ∑ x, ∫ (a : Config 22), ‖a x‖⁻¹ * f a ^ 2 ≤ …
  --> ⊢ 22 * ∑ x, ∫ (x_1 : Config 22), ‖x_1 x‖⁻¹ * f x_1 ^ 2 ≤ (∑ i, ∫ (x : Config 22), gradSqOf i f x) / 2 + RR f + 3872 / 3 * ∫ (x : Config 22), f x ^ 2
  linarith
end
theorem main : Facts → Claim (0) ∧ ¬Claim (102.320400000000) := by
  intro _
  --> a✝ : Facts
  have a := (regular_molecule 22 11 nuclei).le_groundEnergy_iff.2 fun _ h p=>lo h p
  --> a : EE united + nuclearRepulsion nuclei ≤ (molecule 22 11 nuclei).groundEnergy
  have b := (regular_molecule 22 11 united).le_groundEnergy_iff.2 fun _ h p=>up2 h p
  --> b : (EE nuclei - nuclearRepulsion nuclei) / (464559 / 504559) ≤ (molecule 22 11 united).groundEnergy
  have c := (regular_molecule 22 11 united).le_groundEnergy_iff.2 fun _ h p=>bare h p
  --> c : -3872 / 3 ≤ (molecule 22 11 united).groundEnergy
  unfold EE at a b
  --> a : (molecule 22 11 united).groundEnergy + nuclearRepulsion nuclei ≤ (molecule 22 11 nuclei).groundEnergy
  --> b : ((molecule 22 11 nuclei).groundEnergy - nuclearRepulsion nuclei) / (464559 / 504559) ≤ …
  unfold Claim quantity
  --> ⊢ 0 ≤ (molecule 22 11 nuclei).groundEnergy - nuclearRepulsion nuclei - (molecule 22 11 united).groundEnergy ∧ ¬102.320400000000 ≤ (molecule 22 11 nuclei).groundEnergy - nuclearRepulsion nuclei - (molecule 22 11 united).groundEnergy
  exact ⟨by linarith,by intro; /-> a✝ : 102.320400000000 ≤ (molecule 22 11 nuclei).groundEnergy - nuclearRepulsion nuclei - (molecule 22 11 united).groundEnergy  ⊢ False -/ linarith⟩
end
```
